# The free energy of He₂BH⁺: bounds proved in Lean

## Problem

I want rigorous lower and upper bounds on the Helmholtz free energy of the cluster He₂BH⁺ in a cavity, −T log Tr exp(−H/T), in hartree. The temperature T is 0.32 hartree, and the trace runs over all states of exactly 9 electrons, with all their spin states. A hard wall, on which the wave function vanishes, keeps the electrons inside a box about the origin, where |x|, |y| and |z| are below 4.4, 6.9 and 5.9 bohr. Otherwise the Hamiltonian is the nonrelativistic Coulomb one, with fixed point nuclei, and the energy includes their repulsion. The Lean file below gives their positions in bohr.

## Result

The exact value is between -115.37 and -19.46. The bounds differ by 83% of the size of the lower one.

## The claim in Lean 4

```lean
import Mathlib

open MeasureTheory

abbrev Space := EuclideanSpace ℝ (Fin 3)

/-- `N` quantum particles: their masses, their potential energy, and a condition on their wave function. -/
structure Particles (N : ℕ) where
  mass : Fin N → ℝ
  potential : (Fin N → Space) → ℝ
  Allowed : ((Fin N → Space) → ℝ) → Prop

def Particles.IsState {N : ℕ} (S : Particles N) (ψ : (Fin N → Space) → ℝ) : Prop :=
  ContDiff ℝ (⊤ : ℕ∞) ψ ∧ HasCompactSupport ψ ∧ S.Allowed ψ ∧ ∫ x, ψ x ^ 2 = 1

noncomputable def kinetic {N : ℕ} (mass : Fin N → ℝ) (ψ : (Fin N → Space) → ℝ)
    (x : Fin N → Space) : ℝ :=
  ∑ i, ∑ k, fderiv ℝ ψ x (Pi.single i (EuclideanSpace.single k 1)) ^ 2 / (2 * mass i)

noncomputable def Particles.energy {N : ℕ} (S : Particles N) (ψ : (Fin N → Space) → ℝ) : ℝ :=
  ∫ x, (kinetic S.mass ψ x + S.potential x * ψ x ^ 2)

noncomputable def Particles.groundEnergy {N : ℕ} (S : Particles N) : ℝ :=
  sInf (S.energy '' {ψ | S.IsState ψ})

/-- The Pauli principle for electrons, of which the first `up` have spin up and the rest spin down. -/
def Pauli {N : ℕ} (up : ℕ) (ψ : (Fin N → Space) → ℝ) : Prop :=
  ∀ i j : Fin N, i ≠ j → (i.val < up ↔ j.val < up) → ∀ x, ψ (x ∘ Equiv.swap i j) = -ψ x

/-- The Coulomb energy of electrons at `x`, among nuclei given as (charge, position). -/
noncomputable def coulomb {N : ℕ} (nuclei : List (ℝ × Space)) (x : Fin N → Space) : ℝ :=
  ∑ i, ((∑ j ∈ Finset.Iio i, 1 / ‖x i - x j‖) - (nuclei.map fun n => n.1 / ‖x i - n.2‖).sum)

/-- The Coulomb repulsion of the nuclei, with each pair counted once. -/
noncomputable def nuclearRepulsion : List (ℝ × Space) → ℝ
  | [] => 0
  | n :: rest => (rest.map fun m => n.1 * m.1 / ‖n.2 - m.2‖).sum + nuclearRepulsion rest

/-- `N` electrons, `up` of them with spin up, among fixed nuclei. -/
noncomputable def molecule (N up : ℕ) (nuclei : List (ℝ × Space)) : Particles N where
  mass _ := 1
  potential x := coulomb nuclei x + nuclearRepulsion nuclei
  Allowed := Pauli up

/-- The same particles, with a further condition on their wave function. -/
def Particles.restrict {N : ℕ} (S : Particles N) (P : ((Fin N → Space) → ℝ) → Prop) : Particles N :=
  { S with Allowed := fun ψ => S.Allowed ψ ∧ P ψ }

/-- The same particles, with `V` added to their potential energy. -/
def Particles.perturb {N : ℕ} (S : Particles N) (V : (Fin N → Space) → ℝ) : Particles N :=
  { S with potential := fun x => S.potential x + V x }

/-- The energy levels, by the min-max principle. They are counted from 0, with multiplicity. -/
noncomputable def Particles.level {N : ℕ} (S : Particles N) (k : ℕ) : ℝ :=
  sInf {E | ∃ ψ : Fin (k + 1) → (Fin N → Space) → ℝ, ∀ c : Fin (k + 1) → ℝ, ∑ a, c a ^ 2 = 1 →
    S.IsState (∑ a, c a • ψ a) ∧ S.energy (∑ a, c a • ψ a) ≤ E}

noncomputable def mean {N : ℕ} (f ψ : (Fin N → Space) → ℝ) : ℝ :=
  ∫ x, f x * ψ x ^ 2

/-- The value of `A` in the ground state, or its least value if there are several: the lower limit of
`A ψ` as the energy of `ψ` tends to the lowest. -/
noncomputable def Particles.groundValue {N : ℕ} (S : Particles N) (A : ((Fin N → Space) → ℝ) → ℝ) : ℝ :=
  sSup {a | ∃ ε > 0, ∀ ψ, S.IsState ψ → S.energy ψ ≤ S.groundEnergy + ε → a ≤ A ψ}

/-- The same particles, kept inside `region` by a hard wall. -/
def Particles.confine {N : ℕ} (S : Particles N) (region : Set Space) : Particles N :=
  S.restrict fun ψ => ∀ x, ψ x ≠ 0 → ∀ i, x i ∈ region

/-- The trace of exp(-H / T), as a supremum over finite orthonormal families of states. -/
noncomputable def Particles.partitionFunction {N : ℕ} (S : Particles N) (T : ℝ) : ℝ :=
  sSup {Z | ∃ (n : ℕ) (ψ : Fin n → (Fin N → Space) → ℝ), (∀ a, S.IsState (ψ a)) ∧
    (∀ a b, a ≠ b → ∫ x, ψ a x * ψ b x = 0) ∧ Z = ∑ a, Real.exp (-S.energy (ψ a) / T)}

noncomputable def nuclei : List (ℝ × Space) :=
  [(5, !₂[0.412, -1.495, 0]), (1, !₂[-1.817, -2.013, 0]), (2, !₂[-0.061, 2.372, 2.634]),
   (2, !₂[-0.061, 2.372, -2.634])]

def region : Set Space :=
  {r | |r 0| < 4.4 ∧ |r 1| < 6.9 ∧ |r 2| < 5.9}

noncomputable def quantity : ℝ :=
  -0.32 * Real.log (∑ up ∈ Finset.range 10,
    ((molecule 9 up nuclei).confine region).partitionFunction 0.32)

def Claim (bound : ℝ) : Prop :=
  bound ≤ quantity
```

## Numerical facts

These assertions were checked in ball arithmetic. The proof assumes them, as the proposition `Facts` about exact real numbers, with their definitions in the namespace `Numerics`. A body of `...` stands for an array in the certificate.

```python
# Left out here: 62 repetitive lines, which define qm_gauss_derivative, qm_gauss_coefficient, qm_boys_down, qm_hermite_coulomb, qm_expansion, qm_product, qm_overlap, qm_slopes, qm_triple.

def X(a: Nat) -> Real:
    return 0.412 if a==0 else -1.817 if a==1 else -0.061 if a<4 else 0.1
def Y(a: Nat) -> Real:
    return -1.495 if a==0 else -2.013 if a==1 else 2.372 if a<4 else -3.95
def Z(a: Nat) -> Real:
    return real(0) if a<2 else 2.634 if a==2 else -2.634 if a==3 else 2.95 if a==4 else -2.95
def R(a: Nat) -> Real:
    return 0.889 if a==0 else 0.1 if a==1 else 2.6 if a<4 else 2.94
def D(a: Nat,b: Nat) -> Real:
    return sqrt((X(a)-X(b))**2+(Y(a)-Y(b))**2+(Z(a)-Z(b))**2)
def P(a: Nat,b: Nat) -> Real:
    return 3.5/R(a) if a==b else 1/D(b,a)
def o(i: Nat) -> Nat:
    return 0 if i%5==0 else i%5+1
def W(k: Nat) -> Real:
    return 4.4 if k%3==0 else 6.9 if k%3==1 else 5.9
def T(t: Real) -> Real:
    return sum(exp(-t*real(n)**2) for n in range(100))+exp(-t*100)**100/(1-exp(-t*100))
def H(a: Nat) -> Real:
    return 7/R(a)**2-(5*P(a,0)+P(a,1)+2*P(a,2)+2*P(a,3))
NR=5/D(0,1)+10/D(0,2)+10/D(0,3)+2/D(1,2)+2/D(1,3)+4/D(2,3)
U=NR+sum(H(o(i)) for i in range(9))+sum(0 if i==j else P(o(i),o(j)) for i in range(9) for j in range(9))/2
K=prod(T(25/336*(pi/(W(k)- -W(k)))**2) for k in range(27))
L=NR-100.97-0.32*log(10*K)
assert all(a==b or R(a)+R(b)<D(a,b) for a in range(6) for b in range(6))
assert U< -19.46
assert 0<K
assert -115.37<L
```

## Proof

Comments that start with `-->` or `/->` are Lean's own output: what is new in the first goal and its hypotheses before the next tactic, apart from very long entries. In them, … is a subterm that hasn't changed since that goal or hypothesis was last shown.

```lean
-- Left out here: 1397 repetitive declarations (Config, unit, unitOf, …, nuclearRepulsion_nucleiOf).
section
open QM Finset Real
noncomputable section
def Wd (k:ℕ):ℝ := if k%3=0 then 4.4 else if k%3=1 then 6.9 else 5.9
lemma Wp (k): -Wd k<Wd k := by unfold Wd;/-> ⊢ (-if k % 3 = 0 then 4.4 else if k % 3 = 1 then 6.9 else 5.9) < if k % 3 = 0 then 4.4 else if k % 3 = 1 then 6.9 else 5.9 -/ split_ifs <;> norm_num
def th (t:ℝ):ℝ := ∑ n∈range 100,exp (-t*(n:ℝ)^2)+exp (-t*100)^100/(1-exp (-t*100))
lemma thb {t:ℝ} (h:0<t) (s:Finset ℕ): ∑ n∈s,exp (-t*(n:ℝ)^2)≤th t := by
 obtain ⟨N,hN⟩:=s.exists_nat_subset_range
 --> N : ℕ;  hN : s ⊆ range N
 refine (sum_le_sum_of_subset_of_nonneg (hN.trans (range_mono (Nat.le_add_left N 100))) (by intros;positivity)).trans ?_
 --> ⊢ ∑ i ∈ range (100 + N), rexp (-t * ↑i ^ 2) ≤ th t
 rw [←sum_range_add_sum_Ico _ (Nat.le_add_right 100 N)]
 --> ⊢ ∑ k ∈ range 100, rexp (-t * ↑k ^ 2) + ∑ k ∈ Ico 100 (100 + N), rexp (-t * ↑k ^ 2) ≤ th t
 refine add_le_add le_rfl (le_trans (sum_le_sum fun n hn=>?_) (geom_sum_Ico_le_of_lt_one (exp_pos _).le (exp_lt_one_iff.2 (by linarith))))
 --> n : ℕ;  hn : n ∈ Ico 100 (100 + N)  ⊢ rexp (-t * ↑n ^ 2) ≤ rexp (-t * 100) ^ n
 have:(100:ℝ)≤n:=mod_cast (mem_Ico.1 hn).1
 rw [←exp_nat_mul,exp_le_exp]
 --> ⊢ -t * ↑n ^ 2 ≤ ↑n * (-t * 100)
 nlinarith [mul_nonneg h.le n.cast_nonneg]
def ZZ:ℝ:=∏ k∈range 27,th (25/336*(π/(Wd k- -Wd k))^2)
abbrev VV:=Fin 27→ℝ
lemma flat {n} (f:Fin n→VV→ℝ) (hf:∀a,Test (f a)) (ho:∀a b,∫x,f a x*f b x=if a=b then 1 else 0)
 (hs:∀a x,f a x≠0→∀k,|x k|<Wd k): ∑a,exp (-(25/336)*∑k,∫x,pd (Pi.single k 1) (f a) x^2)≤ZZ := by
 let μ (k:Fin 27):=volume.restrict (Set.Ico (-Wd k) (Wd k))
 have hm:Measure.pi μ=volume.restrict (Set.univ.pi fun k:Fin 27=>Set.Ico (-Wd k) (Wd k)):=(Measure.restrict_pi_pi _ _).symm
 have he (k:Fin 27):Parseval (μ k) _:=parseval_cosineMode (Wp k)
 --> he : ∀ (k : Fin 27), Parseval (μ k) (cosineMode (-Wd ↑k) (Wd ↑k))
 have P:=Modes.parseval_pi he
 --> P : Parseval (Measure.pi μ) fun m x => ∏ k, cosineMode (-Wd ↑k) (Wd ↑k) (m k) (x k)
 have M a:MemLp (f a) 2 (Measure.pi μ):=(hf a).continuous.memLp_of_hasCompactSupport (hf a).compact
 have O a b:∫x,f a x*f b x ∂Measure.pi μ=if a=b then 1 else 0:=by
  rw [hm,setIntegral_eq_integral_of_forall_compl_eq_zero,ho]
  --> ⊢ ∀ x ∉ Set.univ.pi fun k => Set.Ico (-Wd ↑k) (Wd ↑k), f a x * f b x = 0
  intro x hx;by_contra h
  --> x : Fin 27 → ℝ;  hx : x ∉ Set.univ.pi fun k => Set.Ico (-Wd ↑k) (Wd ↑k);  h : ¬f a x * f b x = 0
  --> ⊢ False
  exact hx fun k _=>(abs_lt.1 (hs a x (left_ne_zero_of_mul h) k)).imp le_of_lt id
 let c a (m:Fin 27→ℕ):=(∫x,(∏k:Fin 27,cosineMode (-Wd k) (Wd k) (m k) (x k))*f a x ∂Measure.pi μ)^2
 let e (k:Fin 27) (m:ℕ):=(m*π/(Wd k- -Wd k))^2
 let Q a:=∑k,∫x,pd (Pi.single k 1) (f a) x^2
 have S a:HasSum (c a) 1:=by
  have:=P.hasSum _ (M a)
  --> this : HasSum (fun m => (∫ (x : Fin 27 → ℝ), (∏ k, cosineMode (-Wd ↑k) (Wd ↑k) (m k) (x k)) * f a x ∂Measure.pi μ) ^ 2) (∫ (x : Fin 27 → ℝ), f a x ^ 2 ∂Measure.pi μ)
  rwa [show ∫x,f a x^2 ∂Measure.pi μ=1 by simpa [sq] using O a a] at this
 have B m:∑a,c a m≤1:=by
  have:=QM.bessel univ (fun a _=>M a) (fun a _ b _=>O a b) (P.memLp m)
  --> this : ∑ i, (∫ (x : VV), f i x * ∏ k, cosineMode (-Wd ↑k) (Wd ↑k) (m k) (x k) ∂Measure.pi μ) ^ 2 ≤ ∫ (x : VV), (∏ k, cosineMode (-Wd ↑k) (Wd ↑k) (m k) (x k)) ^ 2 ∂Measure.pi μ
  refine le_trans (by simp only [c,mul_comm,le_refl]) (this.trans ?_)
  --> ⊢ ∫ (x : VV), (∏ k, cosineMode (-Wd ↑k) (Wd ↑k) (m k) (x k)) ^ 2 ∂Measure.pi μ ≤ 1
  simp only [sq,←prod_mul_distrib]
  --> ⊢ ∫ (x : VV), ∏ x_1, cosineMode (-Wd ↑x_1) (Wd ↑x_1) (m x_1) (x x_1) * cosineMode (-Wd ↑x_1) (Wd ↑x_1) (m x_1) (x x_1) ∂Measure.pi μ ≤ 1
  rw [integral_fintype_prod_eq_prod (fun (k:Fin 27) t=>cosineMode (-Wd k) (Wd k) (m k) t*cosineMode (-Wd k) (Wd k) (m k) t)]
  --> ⊢ ∏ i, ∫ (x : ℝ), cosineMode (-Wd ↑i) (Wd ↑i) (m i) x * cosineMode (-Wd ↑i) (Wd ↑i) (m i) x ∂μ i ≤ 1
  simp [μ,integral_cosineMode_mul (Wp _)]
 have E a (s:Finset (Fin 27→ℕ)):∑m∈s,(∑k,e k (m k))*c a m≤Q a:=by
  simp only [sum_mul];rw [sum_comm]
  --> ⊢ ∑ y, ∑ x ∈ s, e y (x y) * c a x ≤ Q a
  refine sum_le_sum fun k _=>?_
  --> k : Fin 27;  x✝ : k ∈ univ
  --> ⊢ ∑ x ∈ s, e k (x k) * c a x ≤ ∫ (x : Fin 27 → ℝ), pd (Pi.single k 1) (f a) x ^ 2
  have t:=hf a
  --> t : Test (f a)
  have I:Integrable fun x=>pd (Pi.single k 1) (f a) x^2:=((t.pd _).pow 2).trial.integrable
  refine (Modes.energy_pi he (M a) (q:=fun x=>pd (Pi.single k 1) (f a) x^2) (by rw [hm];exact I.restrict) (ε:=e k) (fun _=>sq_nonneg _) k (fun x s=>?_) s).trans ?_
  --> x : Fin (26 + 1) → ℝ;  s : Finset ℕ
  --> ⊢ ∑ m ∈ s, e k m * (∫ (t : ℝ), cosineMode (-Wd ↑k) (Wd ↑k) m t * f a (Function.update x k t) ∂μ k) ^ 2 ≤ ∫ (t : ℝ), pd (Pi.single k 1) (f a) (Function.update x k t) ^ 2 ∂μ k
  · have D y:deriv (fun y=>f a (Function.update x k y)) y=pd (Pi.single k 1) (f a) (Function.update x k y):=((t.differentiable _).hasFDerivAt.comp_hasDerivAt y (hasDerivAt_update x k y)).deriv
    simp only [←D]
    --> ⊢ … ≤ ∫ (t : ℝ), deriv (fun y => f a (Function.update x k y)) t ^ 2 ∂μ k
    exact (expands_cosine_interval (Wp k) ((t.smooth.comp (contDiff_update _ x k)).of_le (by simp))).energy s
  --> ⊢ ∫ (x : Fin (26 + 1) → ℝ), pd (Pi.single k 1) (f a) x ^ 2 ∂Measure.pi μ ≤ …
  · rw [hm];/-> ⊢ ∫ (x : Fin (26 + 1) → ℝ) in Set.univ.pi fun k => Set.Ico (-Wd ↑k) (Wd ↑k), pd (Pi.single k 1) (f a) x ^ 2 ∂volume ≤ … -/ exact setIntegral_le_integral I (.of_forall fun _=>sq_nonneg _)
 have T:=tendsto_finset_sum univ fun a _=>((Filter.Tendsto.const_mul (1+25/336*Q a) (S a)).sub_const (25/336*Q a)).const_mul (exp (-(25/336)*Q a))
 --> T : Filter.Tendsto (fun b => ∑ c_1, rexp (-(25 / 336) * Q c_1) * ((1 + 25 / 336 * Q c_1) * ∑ b ∈ b, c c_1 b - 25 / 336 * Q c_1)) (SummationFilter.unconditional (Fin 27 → ℕ)).filter (nhds (∑ c, rexp (-(25 / 336) * Q c) * ((1 + 25 / 336 * Q c) * 1 - 25 / 336 * Q c)))
 simp only [mul_one,add_sub_cancel_right] at T
 --> T : Filter.Tendsto … … (nhds (∑ x, rexp (-(25 / 336) * Q x)))
 refine le_of_tendsto' T fun s=>?_
 --> s : Finset (Fin 27 → ℕ)
 --> ⊢ ∑ c_1, rexp (-(25 / 336) * Q c_1) * ((1 + 25 / 336 * Q c_1) * ∑ b ∈ s, c c_1 b - 25 / 336 * Q c_1) ≤ ZZ
 calc _≤∑a,∑m∈s,exp (-(25/336)*∑k,e k (m k))*c a m:=sum_le_sum fun a _=>by
        --> a : Fin n;  x✝ : a ∈ univ
        --> ⊢ rexp (-(25 / 336) * Q a) * ((1 + 25 / 336 * Q a) * ∑ b ∈ s, c a b - 25 / 336 * Q a) ≤ ∑ m ∈ s, rexp (-(25 / 336) * ∑ k, e k (m k)) * c a m
        trans exp (-(25/336)*Q a)*∑m∈s,((1+25/336*Q a)*c a m-25/336*((∑k,e k (m k))*c a m))
        --> ⊢ … ≤ rexp (-(25 / 336) * Q a) * ∑ m ∈ s, ((1 + 25 / 336 * Q a) * c a m - 25 / 336 * ((∑ k, e k (m k)) * c a m))
        · rw [sum_sub_distrib,←mul_sum,←mul_sum];have:=E a s;/-> this : ∑ m ∈ s, (∑ k, e k (m k)) * c a m ≤ Q a  ⊢ … ≤ rexp (-(25 / 336) * Q a) * ((1 + 25 / 336 * Q a) * ∑ i ∈ s, c a i - 25 / 336 * ∑ i ∈ s, (∑ k, e k (i k)) * c a i) -/ gcongr
        --> ⊢ rexp (-(25 / 336) * Q a) * ∑ m ∈ s, ((1 + 25 / 336 * Q a) * c a m - 25 / 336 * ((∑ k, e k (m k)) * c a m)) ≤ …
        rw [mul_sum];refine sum_le_sum fun m _=>?_
        --> m : Fin 27 → ℕ;  x✝ : m ∈ s  ⊢ rexp (-(25 / 336) * Q a) * … ≤ …
        generalize ∑k,e k (m k)=z
        --> z : ℝ
        --> ⊢ rexp (-(25 / 336) * Q a) * ((1 + 25 / 336 * Q a) * c a m - 25 / 336 * (z * c a m)) ≤ rexp (-(25 / 336) * z) * c a m
        rw [show -(25/336)*z= -(25/336)*Q a+25/336*(Q a-z) by ring,exp_add,mul_assoc]
        --> ⊢ … ≤ rexp (-(25 / 336) * Q a) * (rexp (25 / 336 * (Q a - z)) * c a m)
        gcongr
        --> ⊢ (1 + 25 / 336 * Q a) * c a m - 25 / 336 * (z * c a m) ≤ rexp (25 / 336 * (Q a - z)) * c a m
        have:=mul_le_mul_of_nonneg_right (add_one_le_exp (25/336*(Q a-z))) (show 0≤c a m from sq_nonneg _)
        --> this : (25 / 336 * (Q a - z) + 1) * c a m ≤ rexp (25 / 336 * (Q a - z)) * c a m
        linarith
  _≤∑m∈s,∏k,exp (-(25/336)*e k (m k)):=by
   rw [sum_comm];refine sum_le_sum fun m _=>?_
   --> m : Fin 27 → ℕ;  x✝ : m ∈ s
   --> ⊢ ∑ x, rexp (-(25 / 336) * ∑ k, e k (m k)) * c x m ≤ ∏ k, rexp (-(25 / 336) * e k (m k))
   rw [←exp_sum,←mul_sum,←mul_sum];/-> ⊢ rexp (-(25 / 336) * ∑ k, e k (m k)) * ∑ i, c i m ≤ rexp (-(25 / 336) * ∑ i, e i (m i)) -/ exact mul_le_of_le_one_right (exp_pos _).le (B m)
  _≤∑m∈Fintype.piFinset fun k=>s.image (· k),∏k,exp (-(25/336)*e k (m k)):=
   sum_le_sum_of_subset_of_nonneg (fun m h=>Fintype.mem_piFinset.2 fun k=>mem_image_of_mem _ h) (by intros;/-> i✝ : Fin 27 → ℕ;  a✝¹ : i✝ ∈ Fintype.piFinset fun k => image (fun x => x k) s;  a✝ : i✝ ∉ s  ⊢ 0 ≤ ∏ k, rexp (-(25 / 336) * e k (i✝ k)) -/ positivity)
  _≤_:=by
   rw [←prod_univ_sum _ fun k m=>exp (-(25/336)*e k m),ZZ,Finset.prod_range]
   --> ⊢ ∏ i, ∑ j ∈ image (fun x => x i) s, rexp (-(25 / 336) * e i j) ≤ ∏ i, th (25 / 336 * (π / (Wd ↑i - -Wd ↑i)) ^ 2)
   refine prod_le_prod (by intros;positivity) fun k _=>?_
   --> k : Fin 27;  x✝ : k ∈ univ
   --> ⊢ ∑ j ∈ image (fun x => x k) s, rexp (-(25 / 336) * e k j) ≤ th (25 / 336 * (π / (Wd ↑k - -Wd ↑k)) ^ 2)
   have:=sub_pos.2 (Wp k)
   --> this : 0 < Wd ↑k - -Wd ↑k
   refine le_trans (sum_le_sum fun m _=>le_of_eq ?_) (thb (by positivity) _)
   --> m : ℕ;  x✝ : m ∈ image (fun x => x k) s
   --> ⊢ rexp (-(25 / 336) * e k m) = rexp (-(25 / 336 * (π / (Wd ↑k - -Wd ↑k)) ^ 2) * ↑m ^ 2)
   simp only [e];congr 1;/-> ⊢ -(25 / 336) * (↑m * π / (Wd ↑k - -Wd ↑k)) ^ 2 = -(25 / 336 * (π / (Wd ↑k - -Wd ↑k)) ^ 2) * ↑m ^ 2 -/ ring
def LL:VV≃L[ℝ] Config 9:=LinearEquiv.toContinuousLinearEquiv
 {toFun:=fun x i=>.toLp 2 fun k=>x (finProdFinEquiv (i,k))
  invFun:=fun x j=>x ((@finProdFinEquiv 9 3).symm j).1 ((@finProdFinEquiv 9 3).symm j).2
  map_add':=fun _ _=>rfl
  map_smul':=fun _ _=>rfl
  left_inv:=fun x=>funext fun j=>congrArg x ((@finProdFinEquiv 9 3).apply_symm_apply j)
  right_inv:=fun x=>by simp only [Equiv.symm_apply_apply]}
lemma La (x i k):LL x i k=x (@finProdFinEquiv 9 3 (i,k)):=rfl
lemma heat {n} (f:Fin n→ Config 9→ℝ) (hf:∀a,Test (f a)) (ho:∀a b,∫x,f a x*f b x=if a=b then 1 else 0)
 (hs:∀a x,f a x≠0→∀i,x i∈region): ∑a,exp (-(25/336)*∑i,∫x,gradSqOf i (f a) x)≤ZZ := by
 obtain ⟨d,hd⟩:∃d:ℝ,∀g h:Config 9→ℝ,∫x,(d*g (LL x))*(d*h (LL x))=∫x,g x*h x:=by
  have:=Measure.isAddLeftInvariant_eq_smul (volume:Measure (Config 9)) (volume.map LL)
  --> this : volume = volume.addHaarScalarFactor (Measure.map (⇑LL) volume) • Measure.map (⇑LL) volume
  generalize Measure.addHaarScalarFactor (volume:Measure (Config 9)) (volume.map LL)=c at this
  --> c : NNReal;  this : volume = c • Measure.map (⇑LL) volume
  refine ⟨√c,fun g h=>?_⟩
  --> g h : Config 9 → ℝ  ⊢ ∫ (x : VV), √↑c * g (LL x) * (√↑c * h (LL x)) = ∫ (x : Config 9), g x * h x
  rw [this,integral_smul_nnreal_measure]
  --> ⊢ ∫ (x : VV), √↑c * g (LL x) * (√↑c * h (LL x)) = c • ∫ (x : Config 9), g x * h x ∂Measure.map (⇑LL) volume
  erw [LL.toHomeomorph.measurableEmbedding.integral_map]
  --> ⊢ … = c • ∫ (x : VV), g (LL.toHomeomorph x) * h (LL.toHomeomorph x) ∂volume
  simp only [mul_mul_mul_comm (√c),mul_self_sqrt c.coe_nonneg,integral_const_mul];/-> ⊢ ↑c * ∫ (a : VV), g (LL a) * h (LL a) = c • ∫ (x : VV), g (LL.toHomeomorph x) * h (LL.toHomeomorph x) ∂volume -/ rfl
 refine le_trans (sum_le_sum fun a _=>le_of_eq ?_) (flat (fun a x=>d*f a (LL x)) (fun a=>Test.const_mul ⟨(hf a).smooth.comp LL.contDiff,(hf a).compact.comp_homeomorph LL.toHomeomorph⟩ d) (fun a b=>by rw [hd,ho]) ?_)
 --> a : Fin n;  x✝ : a ∈ univ
 --> ⊢ … = rexp (-(25 / 336) * ∑ k, ∫ (x : Fin 27 → ℝ), pd (Pi.single k 1) (fun x => d * f a (LL x)) x ^ 2)
 · congr 2
   --> ⊢ ∑ i, ∫ (x : Config 9), gradSqOf i (f a) x = ∑ k, ∫ (x : Fin 27 → ℝ), pd (Pi.single k 1) (fun x => d * f a (LL x)) x ^ 2
   have t:=hf a
   --> t : Test (f a)
   rw [←(@finProdFinEquiv 9 3).sum_comp,Fintype.sum_prod_type]
   --> ⊢ … = ∑ x, ∑ y, ∫ (x_1 : Fin 27 → ℝ), pd (Pi.single (finProdFinEquiv (x, y)) 1) (fun x => d * f a (LL x)) x_1 ^ 2
   refine sum_congr rfl fun i _=>?_
   --> i : Fin 9;  x✝ : i ∈ univ
   --> ⊢ … = ∑ y, ∫ (x : Fin 27 → ℝ), pd (Pi.single (finProdFinEquiv (i, y)) 1) (fun x => d * f a (LL x)) x ^ 2
   unfold gradSqOf
   --> ⊢ ∫ (x : Config 9), ∑ k, pd (unitOf i k) (f a) x ^ 2 = …
   rw [integral_finsetSum _ (by intros;/-> i✝ : Fin 3;  a✝ : i✝ ∈ univ  ⊢ Integrable (fun x => pd (unitOf i i✝) (f a) x ^ 2) volume -/ fun_prop)]
   --> ⊢ ∑ i_1, ∫ (a_1 : Config 9), pd (unitOf i i_1) (f a) a_1 ^ 2 = …
   refine sum_congr rfl fun k _=>?_
   --> k : Fin 3;  x✝ : k ∈ univ
   --> ⊢ ∫ (a_1 : Config 9), pd (unitOf i k) (f a) a_1 ^ 2 = ∫ (x : Fin 27 → ℝ), pd (Pi.single (finProdFinEquiv (i, k)) 1) (fun x => d * f a (LL x)) x ^ 2
   have U:LL (Pi.single (@finProdFinEquiv 9 3 (i,k)) 1)=unitOf i k:=by
    ext j l;simp only [La,Pi.single_apply,Equiv.apply_eq_iff_eq,unitOf]
    --> j : Fin 9;  l : Fin 3  ⊢ (if (j, l) = (i, k) then 1 else 0) = (if j = i then unit k else 0).ofLp l
    by_cases h:j=i <;> simp [h,QM.unit]
   have D v x:pd v (fun x=>d*f a (LL x)) x=d*pd (LL v) (f a) (LL x):=
    congrArg (· v) (((t.differentiable _).hasFDerivAt.comp x LL.hasFDerivAt).const_mul d).fderiv
   simp only [D,U,sq,hd]
 --> ⊢ ∀ (a : Fin n) (x : VV), d * f a (LL x) ≠ 0 → ∀ (k : Fin 27), |x k| < Wd ↑k
 · intro a x h j
   --> a : Fin n;  x : VV;  h : d * f a (LL x) ≠ 0;  j : Fin 27  ⊢ |x j| < Wd ↑j
   obtain ⟨⟨i,k⟩,rfl⟩:=(@finProdFinEquiv 9 3).surjective j
   --> i : Fin 9;  k : Fin 3  ⊢ |x (finProdFinEquiv (i, k))| < Wd ↑(finProdFinEquiv (i, k))
   obtain ⟨p,q,r⟩:=hs a _ (right_ne_zero_of_mul h) i
   --> p : |(LL x i).ofLp 0| < 4.4;  q : |(LL x i).ofLp 1| < 6.9;  r : |(LL x i).ofLp 2| < 5.9
   rw [←La x,show (@finProdFinEquiv 9 3 (i,k)).val=k.val+3*i.val from rfl]
   --> ⊢ |(LL x i).ofLp k| < Wd (↑k + 3 * ↑i)
   fin_cases k <;> simpa [Wd]
end
end

-- Module Lo
section
open QM Finset Real
noncomputable section
def nB:Space:=!₂[0.412,-1.495,0]
def nH:Space:=!₂[-1.817,-2.013,0]
def nP:Space:=!₂[-0.061,2.372,2.634]
def nM:Space:=!₂[-0.061,2.372,-2.634]
def vv (x:Space):ℝ:= -(5/‖x-nB‖+1/‖x-nH‖+2/‖x-nP‖+2/‖x-nM‖)
def kk:ℝ:=π/2/8.864557
def an (x:Space):ℝ:=kk*(2.229*(x 1+1.495)-0.518*(x 0-0.412))
lemma kb:kk^2≤0.0314:=by rw [show kk=π*(500000/8864557) by unfold kk;norm_num;ring];/-> ⊢ (π * (500000 / 8864557)) ^ 2 ≤ 314e-4 -/ nlinarith [pi_pos,pi_lt_d6]
lemma ns (x y:Space):‖x-y‖^2=(x 0-y 0)^2+(x 1-y 1)^2+(x 2-y 2)^2:=by
 simp [EuclideanSpace.norm_sq_eq,Fin.sum_univ_three]
lemma sb (x c):sin (an x-an c)^2/‖x-c‖≤0.4056*|sin (an x-an c)|:=by
 have:|an x-an c|≤0.4056*‖x-c‖:=by
  refine abs_le_of_sq_le_sq ?_ (by positivity)
  --> ⊢ (an x - an c) ^ 2 ≤ (0.4056 * ‖x - c‖) ^ 2
  rw [mul_pow,ns];unfold an
  --> ⊢ (kk * (2.229 * (x.ofLp 1 + 1.495) - 0.518 * (x.ofLp 0 - 0.412)) - kk * (2.229 * (c.ofLp 1 + 1.495) - 0.518 * (c.ofLp 0 - 0.412))) ^ 2 ≤ 0.4056 ^ 2 * ((x.ofLp 0 - c.ofLp 0) ^ 2 + (x.ofLp 1 - c.ofLp 1) ^ 2 + (x.ofLp 2 - c.ofLp 2) ^ 2)
  nlinarith [mul_le_mul_of_nonneg_right kb (sq_nonneg (2.229*(x 1-c 1)-0.518*(x 0-c 0))),sq_nonneg (0.518*(x 1-c 1)+2.229*(x 0-c 0)),sq_nonneg (x 0-c 0),sq_nonneg (x 1-c 1),sq_nonneg (x 2-c 2)]
 apply div_le_of_le_mul₀ (by positivity) (by positivity)
 --> ⊢ sin (an x - an c) ^ 2 ≤ 0.4056 * |sin (an x - an c)| * ‖x - c‖
 rw [←sq_abs];/-> ⊢ |sin (an x - an c)| ^ 2 ≤ 0.4056 * |sin (an x - an c)| * ‖x - c‖ -/ nlinarith [abs_sin_le_abs.trans this,abs_nonneg (sin (an x-an c))]
def ob (Z:ℝ) (c:Space) (w:Space→ℝ) (x:Space):=hydrogenState Z (0,0,0) (x-c)*w x
lemma sh:hydrogenShells 1={(0,0,0)}:=by decide
lemma obs {Z:ℝ} (h:0<Z) (c) {w} (t:Tempered w) (b:∀x,w x^2≤1):Rapid (ob Z c w)∧∫x,ob Z c w x^2≤1:=by
 have T:Trial fun x=>hydrogenState Z (0,0,0) (x-c):=(trial_hydrogenState (n:=1) h (by simp [sh])).comp (by fun_prop)
 refine ⟨(T.mul_tempered t).rapid,(integral_mono ((T.mul_tempered t).pow 2).integrable (T.pow 2).integrable fun x=>?_).trans ?_⟩
 --> x : Space  ⊢ (hydrogenState Z (0, 0, 0) (x - c) * w x) ^ 2 ≤ hydrogenState Z (0, 0, 0) (x - c) ^ 2
 · simp only [mul_pow];/-> ⊢ hydrogenState Z (0, 0, 0) (x - c) ^ 2 * w x ^ 2 ≤ hydrogenState Z (0, 0, 0) (x - c) ^ 2 -/ exact mul_le_of_le_one_right (sq_nonneg _) (b x)
 --> ⊢ ∫ (x : Space), hydrogenState Z (0, 0, 0) (x - c) ^ 2 ≤ 1
 rw [integral_sub_right_eq_self (fun x=>hydrogenState Z (0,0,0) x^2)]
 --> ⊢ ∫ (x : Space), hydrogenState Z (0, 0, 0) x ^ 2 ∂volume ≤ 1
 simp only [sq];/-> ⊢ ∫ (x : Space), hydrogenState Z (0, 0, 0) x * hydrogenState Z (0, 0, 0) x ∂volume ≤ 1 -/ rw [hydrogenState_orthonormal (n:=1) h] <;> simp [sh]
def dd (Z:ℝ) (c:Space) (w u:Space→ℝ) (x:Space):=gradSq (fun x=>w x*u x) x/2+ -Z/‖x-c‖*(w x*u x)^2+Z^2/8*(w x*u x)^2
lemma hy (Z:ℝ) (h:0<Z) (c) {w u:Space→ℝ} (t:Test fun x=>w x*u x):Integrable (dd Z c w u)∧ -(3/8*Z^2)*(∫x,ob Z c w x*u x)^2≤∫x,dd Z c w u x:=by
 have G (f:Space→ℝ) (t:Test f):Integrable (fun x=>gradSq f x/2+ -Z/‖x-c‖*f x^2+Z^2/8*f x^2)∧ -(3/8*Z^2)*(∫x,hydrogenState Z (0,0,0) (x-c)*f x)^2≤∫x,gradSq f x/2+ -Z/‖x-c‖*f x^2+Z^2/8*f x^2:=by
  refine ⟨by fun_prop,?_⟩
  --> ⊢ -(3 / 8 * Z ^ 2) * (∫ (x : Space), hydrogenState Z (0, 0, 0) (x - c) * f x) ^ 2 ≤ ∫ (x : Space), gradSq f x / 2 + -Z / ‖x - c‖ * f x ^ 2 + Z ^ 2 / 8 * f x ^ 2
  have:=hydrogen_shells h c 1 t
  --> this : (bohrLevel Z 1 * ∫ (x : Space), f x ^ 2) - ∑ q ∈ hydrogenShells 1, (bohrLevel Z 1 - bohrLevel Z (q.2.2 + q.1)) * (∫ (x : Space), hydrogenState Z q (x - c) * f x) ^ 2 ≤ form₁ (fun x => -Z / ‖x - c‖) f f
  rw [form₁_self (by fun_prop) t.trial,sh,sum_singleton] at this
  --> this : … - (bohrLevel Z 1 - bohrLevel Z ((0, 0, 0).2.2 + (0, 0, 0).1)) * (∫ (x : Space), hydrogenState Z (0, 0, 0) (x - c) * f x) ^ 2 ≤ (∫ (x : Space), gradSq f x) / 2 + ∫ (x : Space), -Z / ‖x - c‖ * f x ^ 2
  simp (disch:=fun_prop) only [integral_add,integral_div,integral_const_mul]
  --> ⊢ … ≤ ((∫ (a : Space), gradSq f a) / 2 + ∫ (a : Space), -Z / ‖a - c‖ * f a ^ 2) + Z ^ 2 / 8 * ∫ (a : Space), f a ^ 2
  norm_num [bohrLevel] at this ⊢;/-> this : -(Z / 2) ^ 2 / 2 * ∫ (x : Space), f x ^ 2 ≤ ((∫ (x : Space), gradSq f x) / 2 + …) + (-(Z / 2) ^ 2 / 2 - -Z ^ 2 / 2) * (∫ (x : Space), hydrogenState Z (0, 0, 0) (x - c) * f x) ^ 2  ⊢ -(3 / 8 * Z ^ 2 * …) ≤ … -/ linarith
 simp only [ob,mul_assoc];/-> ⊢ Integrable (dd Z c w u) volume ∧ -(3 / 8 * Z ^ 2) * (∫ (x : Space), hydrogenState Z (0, 0, 0) (x - c) * (w x * u x)) ^ 2 ≤ ∫ (x : Space), dd Z c w u x -/ exact G _ t
def cc x:=cos (an x)
def ss x:=sin (an x)
def ff:=![ob 6.3 nB cc,ob 6.3 nH cc,ob 4.2 nP ss,ob 4.2 nM ss]
def ww:Fin 4→ℝ:=![12.403125,2.480625,3.3075,3.3075]
lemma oneb (u) (t:Test u): -7.21*∫x,u x^2≤form₁ (fun x=>1.05*vv x) u u+∑a,ww a*(∫x,ff a x*u x)^2:=by
 have C:Test fun x=>cc x*u x:=t.smooth_mul (by unfold cc an;/-> ⊢ ContDiff ℝ ↑⊤ fun x => cos (kk * (2.229 * (x.ofLp 1 + 1.495) - 0.518 * (x.ofLp 0 - 0.412))) -/ fun_prop)
 have S:Test fun x=>ss x*u x:=t.smooth_mul (by unfold ss an;/-> ⊢ ContDiff ℝ ↑⊤ fun x => sin (kk * (2.229 * (x.ofLp 1 + 1.495) - 0.518 * (x.ofLp 0 - 0.412))) -/ fun_prop)
 obtain ⟨i1,h1⟩:=hy 6.3 (by norm_num) nB C
 --> i1 : Integrable (dd 6.3 nB cc u) volume
 --> h1 : -(3 / 8 * 6.3 ^ 2) * (∫ (x : Space), ob 6.3 nB cc x * u x) ^ 2 ≤ ∫ (x : Space), dd 6.3 nB cc u x
 obtain ⟨i2,h2⟩:=hy 6.3 (by norm_num) nH C
 --> i2 : Integrable (dd 6.3 nH cc u) volume
 --> h2 : -(3 / 8 * 6.3 ^ 2) * (∫ (x : Space), ob 6.3 nH cc x * u x) ^ 2 ≤ ∫ (x : Space), dd 6.3 nH cc u x
 obtain ⟨i3,h3⟩:=hy 4.2 (by norm_num) nP S
 --> i3 : Integrable (dd 4.2 nP ss u) volume
 --> h3 : -(3 / 8 * 4.2 ^ 2) * (∫ (x : Space), ob 4.2 nP ss x * u x) ^ 2 ≤ ∫ (x : Space), dd 4.2 nP ss u x
 obtain ⟨i4,h4⟩:=hy 4.2 (by norm_num) nM S
 --> i4 : Integrable (dd 4.2 nM ss u) volume
 --> h4 : -(3 / 8 * 4.2 ^ 2) * (∫ (x : Space), ob 4.2 nM ss x * u x) ^ 2 ≤ ∫ (x : Space), dd 4.2 nM ss u x
 have W:Weight vv:=by unfold vv;/-> ⊢ Weight fun x => -(5 / ‖x - nB‖ + 1 / ‖x - nH‖ + 2 / ‖x - nP‖ + 2 / ‖x - nM‖) -/ fun_prop
 have:∫x,5/6*dd 6.3 nB cc u x+1/6*dd 6.3 nH cc u x+1/2*dd 4.2 nP ss u x+1/2*dd 4.2 nM ss u x≤∫x,gradSq u x/2+1.05*vv x*u x^2+7.21*u x^2:=by
  refine integral_mono (by fun_prop) (by fun_prop) fun x=>?_
  --> x : Space
  --> ⊢ 5 / 6 * dd 6.3 nB cc u x + 1 / 6 * dd 6.3 nH cc u x + 1 / 2 * dd 4.2 nP ss u x + 1 / 2 * dd 4.2 nM ss u x ≤ gradSq u x / 2 + 1.05 * vv x * u x ^ 2 + 7.21 * u x ^ 2
  have A:DifferentiableAt ℝ an x:=by unfold an;/-> ⊢ DifferentiableAt ℝ (fun x => kk * (2.229 * (x.ofLp 1 + 1.495) - 0.518 * (x.ofLp 0 - 0.412))) x -/ fun_prop
  have g:gradSq an x≤0.165:=by
   unfold gradSq an
   --> ⊢ ∑ k, pd (unit k) (fun x => kk * (2.229 * (x.ofLp 1 + 1.495) - 0.518 * (x.ofLp 0 - 0.412))) x ^ 2 ≤ 0.165
   simp (disch:=fun_prop) only [pd_const_mul,pd_sub,pd_add,pd_const,pd_coord]
   --> ⊢ ∑ x, (kk * (2.229 * ((if 1 = x then 1 else 0) + 0) - 0.518 * ((if 0 = x then 1 else 0) - 0))) ^ 2 ≤ 0.165
   simp [Fin.sum_univ_three,QM.unit];/-> ⊢ (kk * 0.518) ^ 2 + (kk * 2.229) ^ 2 ≤ 0.165 -/ nlinarith [kb]
  have I:gradSq (fun x=>cc x*u x) x+gradSq (fun x=>ss x*u x) x=(sin (an x)^2+cos (an x)^2)*(gradSq u x+gradSq an x*u x^2):=by
   simp only [gradSq,cc,ss,pd_mul A.cos t.differentiableAt,pd_mul A.sin t.differentiableAt,pd_comp (hasDerivAt_sin _) A,pd_comp (hasDerivAt_cos _) A,Fin.sum_univ_three];ring
  have e:=sin_sq_add_cos_sq (an x)
  --> e : sin (an x) ^ 2 + cos (an x) ^ 2 = 1
  rw [e] at I
  --> I : gradSq (fun x => cc x * u x) x + gradSq (fun x => ss x * u x) x = 1 * (gradSq u x + gradSq an x * u x ^ 2)
  have a:=sb x nB;have b:=sb x nH;have c:=sb x nP;have d:=sb x nM
  --> a : sin (an x - an nB) ^ 2 / ‖x - nB‖ ≤ 0.4056 * |sin (an x - an nB)|
  --> b : sin (an x - an nH) ^ 2 / ‖x - nH‖ ≤ 0.4056 * |sin (an x - an nH)|
  --> c : sin (an x - an nP) ^ 2 / ‖x - nP‖ ≤ 0.4056 * |sin (an x - an nP)|
  --> d : sin (an x - an nM) ^ 2 / ‖x - nM‖ ≤ 0.4056 * |sin (an x - an nM)|
  rw [show an nB=0 by norm_num [an,nB],sub_zero] at a
  --> a : sin (an x) ^ 2 / ‖x - nB‖ ≤ 0.4056 * |sin (an x)|
  rw [show an nH=0 by norm_num [an,nH],sub_zero] at b
  --> b : sin (an x) ^ 2 / ‖x - nH‖ ≤ 0.4056 * |sin (an x)|
  rw [show an nP=π/2 by norm_num [an,nP,kk],sin_sub_pi_div_two,neg_sq,abs_neg] at c
  --> c : cos (an x) ^ 2 / ‖x - nP‖ ≤ 0.4056 * |cos (an x)|
  rw [show an nM=π/2 by norm_num [an,nM,kk],sin_sub_pi_div_two,neg_sq,abs_neg] at d
  --> d : cos (an x) ^ 2 / ‖x - nM‖ ≤ 0.4056 * |cos (an x)|
  have k:gradSq an x/2+1.05*(5*(sin (an x)^2/‖x-nB‖)+sin (an x)^2/‖x-nH‖+2*(cos (an x)^2/‖x-nP‖)+2*(cos (an x)^2/‖x-nM‖))+6.3^2/8*cos (an x)^2+4.2^2/8*sin (an x)^2≤7.21:=by
   linarith [sq_nonneg (sin (an x)),sq_abs (sin (an x)),sq_abs (cos (an x)),sq_nonneg (|cos (an x)|-0.937),sq_nonneg (|sin (an x)|-0.349)]
  have k:=mul_le_mul_of_nonneg_right k (sq_nonneg (u x))
  --> k : (… + 4.2 ^ 2 / 8 * sin (an x) ^ 2) * u x ^ 2 ≤ 7.21 * u x ^ 2
  simp only [vv,dd,cc,ss,mul_pow,cos_sq'] at k I ⊢
  --> I : gradSq (fun x => cos (an x) * u x) x + gradSq (fun x => sin (an x) * u x) x = …
  --> k : (gradSq an x / 2 + 1.05 * (… + 2 * ((1 - sin (an x) ^ 2) / ‖x - nP‖) + 2 * ((1 - sin (an x) ^ 2) / ‖x - nM‖)) + 6.3 ^ 2 / 8 * (1 - sin (an x) ^ 2) + 4.2 ^ 2 / 8 * sin (an x) ^ 2) * u x ^ 2 ≤ 7.21 * u x ^ 2
  --> ⊢ (long)
  linear_combination k+I/2
 simp (disch:=fun_prop) only [integral_add,integral_div,integral_const_mul] at this
 --> this : (((5 / 6 * ∫ (a : Space), dd 6.3 nB cc u a) + 1 / 6 * ∫ (a : Space), dd 6.3 nH cc u a) + 1 / 2 * ∫ (a : Space), dd 4.2 nP ss u a) + 1 / 2 * ∫ (a : Space), dd 4.2 nM ss u a ≤ ((∫ (a : Space), gradSq u a) / 2 + ∫ (a : Space), 1.05 * vv a * u a ^ 2) + 7.21 * ∫ (a : Space), u a ^ 2
 rw [form₁_self (by fun_prop) t.trial]
 --> ⊢ -7.21 * ∫ (x : Space), u x ^ 2 ≤ ((∫ (x : Space), gradSq u x) / 2 + ∫ (x : Space), 1.05 * vv x * u x ^ 2) + …
 simp only [Fin.sum_univ_four,ff,ww,Matrix.cons_val];/-> ⊢ -7.21 * ∫ (x : Space), u x ^ 2 ≤ … + (12.403125 * (∫ (x : Space), ob 6.3 nB cc x * u x) ^ 2 + 2.480625 * (∫ (x : Space), ob 6.3 nH cc x * u x) ^ 2 + 3.3075 * (∫ (x : Space), ob 4.2 nP ss x * u x) ^ 2 + 3.3075 * (∫ (x : Space), ob 4.2 nM ss x * u x) ^ 2) -/ linarith
lemma low {up} (hu:up≤9) {f} (h:((molecule 9 up nuclei).confine region).IsState f):
 nuclearRepulsion nuclei-100.97+(∑i,∫x,gradSqOf i f x)/42≤(molecule 9 up nuclei).energy f:=by
 obtain ⟨a,b,⟨p,r⟩,n⟩:=h
 --> a : ContDiff ℝ (↑⊤) f;  b : HasCompactSupport f;  n : ∫ (x : Fin 9 → Space), f x ^ 2 = 1
 --> p : (molecule 9 up nuclei).Allowed f
 --> r : ∀ (x : Fin 9 → Space), f x ≠ 0 → ∀ (i : Fin 9), x i ∈ region
 have t:Test f:=⟨a,b⟩
 have W:Weight vv:=by unfold vv;fun_prop
 have F a:Rapid (ff a)∧∫x,ff a x^2≤1:=by
  have C:Tempered cc:=by unfold cc an;/-> ⊢ Tempered fun x => cos (kk * (2.229 * (x.ofLp 1 + 1.495) - 0.518 * (x.ofLp 0 - 0.412))) -/ fun_prop
  have S:Tempered ss:=by unfold ss an;/-> ⊢ Tempered fun x => sin (kk * (2.229 * (x.ofLp 1 + 1.495) - 0.518 * (x.ofLp 0 - 0.412))) -/ fun_prop
  fin_cases a
  --> a : ContDiff ℝ (↑⊤) f
  --> ⊢ Rapid (ff ((fun i => i) ⟨0, ⋯⟩)) ∧ ∫ (x : Space), ff ((fun i => i) ⟨0, ⋯⟩) x ^ 2 ≤ 1
  iterate 2 exact obs (by norm_num) _ C fun _=>cos_sq_le_one _
  --> a : ContDiff ℝ (↑⊤) f
  --> ⊢ Rapid (ff ((fun i => i) ⟨2, ⋯⟩)) ∧ ∫ (x : Space), ff ((fun i => i) ⟨2, ⋯⟩) x ^ 2 ≤ 1
  iterate 2 exact obs (by norm_num) _ S fun _=>sin_sq_le_one _
 have G s:=filling_squares s hu p t (by fun_prop) (fun a _=>(F a).1) (by intro a _;fin_cases a <;> norm_num [ww]) oneb
 --> G : ∀ (s : ℕ), (↑(spinCount 9 up s) * -7.21 - ∑ a, ww a * ∫ (y : Space), ff a y ^ 2) * ∫ (x : Config 9), f x ^ 2 ≤ ∑ i with spin up i = s, ((∫ (x : Config 9), gradSqOf i f x) / 2 + ∫ (x : Config 9), 1.05 * vv (x i) * f x ^ 2)
 have H:=add_spins (G 0) (G 1)
 --> H : ((↑(spinCount 9 up 0) * -7.21 - ∑ a, ww a * ∫ (y : Space), ff a y ^ 2) * ∫ (x : Config 9), f x ^ 2) + (↑(spinCount 9 up 1) * -7.21 - ∑ a, ww a * ∫ (y : Space), ff a y ^ 2) * ∫ (x : Config 9), f x ^ 2 ≤ ∑ i, ((∫ (x : Config 9), gradSqOf i f x) / 2 + ∫ (x : Config 9), 1.05 * vv (x i) * f x ^ 2)
 simp only [n,spinCount,if_true,one_ne_zero,if_false,Nat.cast_sub hu,Nat.cast_ofNat,Fin.sum_univ_four,ww,Matrix.cons_val,mul_assoc,integral_const_mul,sum_add_distrib,←mul_sum,←sum_div] at H
 have w:=(regular_molecule 9 up nuclei).weight
 --> w : Weight (molecule 9 up nuclei).potential
 have I (i:Fin 9):Integrable fun x=>vv (x i)*f x^2:=by unfold vv;/-> ⊢ Integrable (fun x => -(5 / ‖x i - nB‖ + 1 / ‖x i - nH‖ + 2 / ‖x i - nP‖ + 2 / ‖x i - nM‖) * f x ^ 2) volume -/ fun_prop
 have K:∫x,(∑i,vv (x i)*f x^2)+(nuclearRepulsion nuclei+36/20.2)*f x^2≤∫x,(molecule 9 up nuclei).potential x*f x^2:=by
  refine integral_mono_ae (by fun_prop) (by fun_prop) (ae_distinct.mono fun x d=>?_)
  --> x : Config 9;  d : ∀ (i j : Fin 9), i ≠ j → x i ≠ x j  ⊢ (fun x => …) x ≤ (fun x => …) x
  by_cases z:f x=0
  --> z : f x = 0
  · simp [z]
  --> z : ¬f x = 0
  simp only [←sum_mul,←add_mul];gcongr
  --> ⊢ ∑ i, vv (x i) + (nuclearRepulsion nuclei + 36 / 20.2) ≤ (molecule 9 up nuclei).potential x
  have:∑i:Fin 9,((∑j∈Iio i,1/20.2)+vv (x i))≤coulomb nuclei x:=by
   refine sum_le_sum fun i _=>?_
   --> i : Fin 9;  x✝ : i ∈ univ
   --> ⊢ ∑ j < i, 1 / 20.2 + vv (x i) ≤ ∑ j < i, 1 / ‖x i - x j‖ - (List.map (fun n => n.1 / ‖x i - n.2‖) nuclei).sum
   rw [sub_eq_add_neg]
   --> ⊢ ∑ j < i, 1 / 20.2 + vv (x i) ≤ ∑ j < i, 1 / ‖x i - x j‖ + -(List.map (fun n => n.1 / ‖x i - n.2‖) nuclei).sum
   refine add_le_add (sum_le_sum fun j hj=>?_) (by simp [vv,nuclei,nB,nH,nP,nM,add_assoc])
   --> j : Fin 9;  hj : j ∈ Iio i  ⊢ 1 / 20.2 ≤ 1 / ‖x i - x j‖
   apply one_div_le_one_div_of_le (norm_pos_iff.2 (sub_ne_zero.2 (d i j (mem_Iio.1 hj).ne')))
   --> ⊢ ‖x i - x j‖ ≤ 20.2
   have q {a b c:ℝ} (h:|a|<c) (g:|b|<c):(a-b)^2≤(2*c)^2:=by rw [abs_lt] at h g;/-> h : -c < a ∧ a < c;  g : -c < b ∧ b < c -/ apply sq_le_sq' <;> linarith
   have A:=r x z i;have B:=r x z j
   --> A : x i ∈ region;  B : x j ∈ region
   apply le_of_sq_le_sq _ (by norm_num)
   --> ⊢ ‖x i - x j‖ ^ 2 ≤ 20.2 ^ 2
   linarith [ns (x i) (x j),q A.1 B.1,q A.2.1 B.2.1,q A.2.2 B.2.2]
  rw [sum_add_distrib,show ∑i:Fin 9,∑j∈Iio i,(1/20.2:ℝ)=36/20.2 by simp only [sum_const,Fin.card_Iio];norm_num [Fin.sum_univ_succ]] at this
  --> this : 36 / 20.2 + ∑ x_1, vv (x x_1) ≤ coulomb nuclei x
  simp only [molecule];/-> ⊢ ∑ i, vv (x i) + (nuclearRepulsion nuclei + 36 / 20.2) ≤ coulomb nuclei x + nuclearRepulsion nuclei -/ linarith
 rw [integral_add (by fun_prop) (by fun_prop),integral_finsetSum _ fun i _=>I i,integral_const_mul,n] at K
 --> K : (∑ i, ∫ (a : Fin 9 → Space), vv (a i) * f a ^ 2) + … * 1 ≤ …
 rw [energy_eq w t.trial]
 --> ⊢ … ≤ ∑ i, (∫ (x : Config 9), gradSqOf i f x) / (2 * (molecule 9 up nuclei).mass i) + ∫ (x : Fin 9 → Space), (molecule 9 up nuclei).potential x * f x ^ 2
 simp only [show ∀i,(molecule 9 up nuclei).mass i=1 from fun _=>rfl,←sum_div]
 --> ⊢ … ≤ (∑ i, ∫ (x : Config 9), gradSqOf i f x) / (2 * 1) + …
 linarith [(F 0).2,(F 1).2,(F 2).2,(F 3).2]
end
end

-- Module Up
section
open QM Finset Real
noncomputable section
def pr (R r:ℝ):=√(105/(4*π*R^7))*max (R-r) 0^2
def bo (R:ℝ) (c x:Space):=pr R ‖x-c‖
lemma rad (F:ℝ→ℝ) (c:Space):∫x,F ‖x-c‖=∫r in Set.Ioi 0,4*π*r^2*F r:=by
 rw [integral_sub_right_eq_self (fun x:Space=>F ‖x‖),integral_fun_norm_addHaar]
 simp [Measure.real,mul_assoc,integral_const_mul]
 rw [ENNReal.toReal_ofReal (by positivity)];ring
@[fun_prop] lemma bt (R c):Trial (bo R c):=by
 have a:Tempered fun x:Space=>exp (min ‖x-c‖ R):=Tempered.exp (by fun_prop) R fun _=>min_le_right _ _
 have b:Trial fun x:Space=>exp (-1*‖x-c‖):=Trial.exponential (by fun_prop) one_pos
 have d:Tempered (bo R c):=by unfold bo pr;/-> ⊢ Tempered fun x => √(105 / (4 * π * R ^ 7)) * max (R - ‖x - c‖) 0 ^ 2 -/ fun_prop
 convert (b.mul_tempered a).mul_tempered d using 1
 --> ⊢ bo R c = fun x => rexp (-1 * ‖x - c‖) * rexp (min ‖x - c‖ R) * bo R c x
 ext x;/-> x : Space  ⊢ bo R c x = rexp (-1 * ‖x - c‖) * rexp (min ‖x - c‖ R) * bo R c x -/ rcases le_total ‖x-c‖ R with h|h <;> simp [bo,pr,h,←exp_add]
section
variable {R:ℝ} (h:0<R) (c:Space)
include h
lemma pol (F:ℝ→ℝ) (a:Fin 7→ℝ) (z:∀r,R<r→F r=0) (e:∀r,0<r → r≤R → F r=∑k,a k*r^k.val):∫r in Set.Ioi 0,F r=∑k,a k*(R^(k.val+1)/(k.val+1)):=by
 rw [setIntegral_eq_of_subset_of_forall_diff_eq_zero (s:=Set.Ioc 0 R) measurableSet_Ioi Set.Ioc_subset_Ioi_self (fun r k=>z r (by grind)),setIntegral_congr_fun measurableSet_Ioc (fun r k=>e r k.1 k.2),←intervalIntegral.integral_of_le h.le,intervalIntegral.integral_finset_sum fun _ _=>Continuous.intervalIntegrable (by fun_prop) _ _]
 --> ⊢ ∑ i, ∫ (x : ℝ) in 0..R, a i * x ^ ↑i = ∑ k, a k * (R ^ (↑k + 1) / (↑↑k + 1))
 simp
lemma sqq:√(105/(4*π*R^7))^2=105/(4*π*R^7):=sq_sqrt (by positivity)
lemma ii1:∫r in Set.Ioi 0,4*π*r^2*pr R r^2=1:=by
 rw [pol h _ ![0,0,105/R^3,-420/R^4,630/R^5,-420/R^6,105/R^7]]
 · simp [Fin.sum_univ_succ];field_simp;ring
 · intro r k;simp [pr,k.le]
 · intro r p k;simp only [pr,mul_pow,sqq h];simp [k,Fin.sum_univ_succ];field_simp;ring
lemma ii2:∫r in Set.Ioi 0,4*π*r^2*pr R r^2/r=3.5/R:=by
 rw [pol h _ ![0,105/R^3,-420/R^4,630/R^5,-420/R^6,105/R^7,0]]
 --> ⊢ ∑ k, ![0, 105 / R ^ 3, -420 / R ^ 4, 630 / R ^ 5, -420 / R ^ 6, 105 / R ^ 7, 0] k * (R ^ (↑k + 1) / (↑↑k + 1)) = 3.5 / R
 · simp [Fin.sum_univ_succ];field_simp;ring
 --> ⊢ ∀ (r : ℝ), R < r → 4 * π * r ^ 2 * pr R r ^ 2 / r = 0
 · intro r k;simp [pr,k.le]
 --> ⊢ ∀ (r : ℝ), 0 < r → r ≤ R → 4 * π * r ^ 2 * pr R r ^ 2 / r = ∑ k, ![0, 105 / R ^ 3, -420 / R ^ 4, 630 / R ^ 5, -420 / R ^ 6, 105 / R ^ 7, 0] k * r ^ ↑k
 · intro r p k;simp only [pr,mul_pow,sqq h];simp [k,Fin.sum_univ_succ];field_simp;ring
lemma ii3:∫r in Set.Ioi 0,4*π*r^2*(√(105/(4*π*R^7))*(-2*max (R-r) 0))^2=14/R^2:=by
 rw [pol h _ ![0,0,420/R^5,-840/R^6,420/R^7,0,0]]
 --> ⊢ ∑ k, ![0, 0, 420 / R ^ 5, -840 / R ^ 6, 420 / R ^ 7, 0, 0] k * (R ^ (↑k + 1) / (↑↑k + 1)) = 14 / R ^ 2
 · simp [Fin.sum_univ_succ];field_simp;/-> ⊢ 420 * (1 + 1 + 1 + 1) * (1 + 1 + 1 + 1 + 1) + (1 + 1 + 1) * (-(840 * (1 + 1 + 1 + 1 + 1)) + 420 * (1 + 1 + 1 + 1)) = (1 + 1 + 1) * (1 + 1 + 1 + 1) * (1 + 1 + 1 + 1 + 1) * 14 -/ ring
 --> ⊢ ∀ (r : ℝ), R < r → 4 * π * r ^ 2 * (√(105 / (4 * π * R ^ 7)) * (-2 * max (R - r) 0)) ^ 2 = 0
 · intro r k;simp [pr,k.le]
 --> ⊢ ∀ (r : ℝ), 0 < r → r ≤ R → … = ∑ k, ![0, 0, 420 / R ^ 5, -840 / R ^ 6, 420 / R ^ 7, 0, 0] k * r ^ ↑k
 · intro r p k;simp only [pr,mul_pow,sqq h];simp [k,Fin.sum_univ_succ];field_simp;/-> r : ℝ;  p : 0 < r;  k : r ≤ R  ⊢ 105 * 2 ^ 2 * (R - r) ^ 2 = R ^ 2 * 420 + r * (-(R * 840) + r * 420) -/ ring
lemma bn:∫x,bo R c x^2=1:=(rad (pr R ·^2) c).trans (ii1 h)
lemma bk:∫x,gradSq (bo R c) x=14/R^2 := …  -- left out, as it's proved elsewhere
lemma nw (x):∫y,bo R c y^2/‖y-x‖=∫r in Set.Ioi 0,4*π*r^2*pr R r^2/max r ‖x-c‖:=
 newton_shells (ρ:=(pr R ·^2)) (by unfold pr;fun_prop) c x (by change Integrable fun y=>bo R c y^2/‖y-x‖;have:=bt R c;/-> this : Trial (bo R c) -/ fun_prop)
lemma p0 (x):∫y,bo R c y^2/‖y-x‖≤3.5/R:=by
 rw [nw h,←ii2 h]
 --> ⊢ ∫ (r : ℝ) in Set.Ioi 0, 4 * π * r ^ 2 * pr R r ^ 2 / max r ‖x - c‖ ≤ ∫ (r : ℝ) in Set.Ioi 0, 4 * π * r ^ 2 * pr R r ^ 2 / r
 refine integral_mono_of_nonneg (.of_forall fun r=>by positivity) (.of_integral_ne_zero (by rw [ii2 h];positivity)) (ae_restrict_of_forall_mem measurableSet_Ioi fun r k=>?_)
 --> r : ℝ;  k : r ∈ Set.Ioi 0
 --> ⊢ (fun r => 4 * π * r ^ 2 * pr R r ^ 2 / max r ‖x - c‖) r ≤ (fun r => 4 * π * r ^ 2 * pr R r ^ 2 / r) r
 exact div_le_div_of_nonneg_left (by positivity) k (le_max_left _ _)
lemma p1 (x) (n:x≠c):∫y,bo R c y^2/‖y-x‖≤1/‖x-c‖:=by
 rw [nw h,←ii1 h,←integral_div]
 --> ⊢ ∫ (r : ℝ) in Set.Ioi 0, 4 * π * r ^ 2 * pr R r ^ 2 / max r ‖x - c‖ ≤ ∫ (a : ℝ) in Set.Ioi 0, 4 * π * a ^ 2 * pr R a ^ 2 / ‖x - c‖
 refine integral_mono_of_nonneg (.of_forall fun r=>by positivity) ((integrable_of_integral_eq_one (ii1 h)).div_const _) (.of_forall fun r=>?_)
 --> r : ℝ
 --> ⊢ (fun r => 4 * π * r ^ 2 * pr R r ^ 2 / max r ‖x - c‖) r ≤ (fun a => 4 * π * a ^ 2 * pr R a ^ 2 / ‖x - c‖) r
 exact div_le_div_of_nonneg_left (by positivity) (norm_pos_iff.2 (sub_ne_zero.2 n)) (le_max_right _ _)
lemma p2:∫y,bo R c y^2/‖y-c‖=3.5/R:=by
 rw [nw h,←ii2 h];/-> ⊢ ∫ (r : ℝ) in Set.Ioi 0, 4 * π * r ^ 2 * pr R r ^ 2 / max r ‖c - c‖ = ∫ (r : ℝ) in Set.Ioi 0, 4 * π * r ^ 2 * pr R r ^ 2 / r -/ exact setIntegral_congr_fun measurableSet_Ioi fun r k=>by simp [le_of_lt (Set.mem_Ioi.1 k)]
lemma p3 (x) (n:R≤‖x-c‖):∫y,bo R c y^2/‖y-x‖=1/‖x-c‖:=by
 rw [nw h,←ii1 h,←integral_div];congr 1;ext r
 --> r : ℝ  ⊢ 4 * π * r ^ 2 * pr R r ^ 2 / max r ‖x - c‖ = 4 * π * r ^ 2 * pr R r ^ 2 / ‖x - c‖
 rcases le_total r R with k|k
 --> k : r ≤ R
 · rw [max_eq_right (k.trans n)]
 --> k : R ≤ r
 · simp [pr,k]
omit h in
def JJ (f g:Space→ℝ):=∫y,∫z,f y*g z/‖y-z‖
lemma jb (f W:Space→ℝ) (w:Weight W) (b:∀ᵐx,∫y,f y^2/‖y-x‖≤W x):JJ (bo R c*bo R c) (f*f)≤∫x,bo R c x^2*W x:=by
 simp only [JJ,←sq,Pi.pow_apply,mul_div_assoc,integral_const_mul]
 --> ⊢ ∫ (y : Space), bo R c y ^ 2 * ∫ (a : Space), f a ^ 2 / ‖y - a‖ ≤ ∫ (x : Space), bo R c x ^ 2 * W x
 have:=bt R c
 --> this : Trial (bo R c)
 refine integral_mono_of_nonneg (.of_forall fun r=>by positivity) (by fun_prop) (b.mono fun x k=>?_)
 --> x : Space;  k : ∫ (y : Space), f y ^ 2 / ‖y - x‖ ≤ W x
 --> ⊢ (fun y => bo R c y ^ 2 * ∫ (a : Space), f a ^ 2 / ‖y - a‖) x ≤ (fun x => bo R c x ^ 2 * W x) x
 simp only [norm_sub_rev x];/-> ⊢ bo R c x ^ 2 * ∫ (a : Space), f a ^ 2 / ‖a - x‖ ≤ bo R c x ^ 2 * W x -/ gcongr
lemma j0:JJ (bo R c*bo R c) (bo R c*bo R c)≤3.5/R:=by
 simpa only [integral_mul_const,bn h,one_mul] using jb h c _ (fun _=>3.5/R) (by fun_prop) (.of_forall (p0 h c))
lemma j1 {S} (s:0<S) (d) (n:d≠c):JJ (bo R c*bo R c) (bo S d*bo S d)≤1/‖d-c‖:=by
 refine (jb h c _ (fun x=>1/‖x-d‖) (by fun_prop) ((volume.ae_ne d).mono (p1 s d))).trans ?_
 --> ⊢ ∫ (x : Space), bo R c x ^ 2 * (1 / ‖x - d‖) ≤ 1 / ‖d - c‖
 simpa only [mul_one_div] using p1 h c d n
end
end
end

-- Module Main
def Main.Facts : Prop :=
  (∀ «a» : ℕ, «a» < (6 : ℕ) → (∀ «b» : ℕ, «b» < (6 : ℕ) → ((«a» = «b») ∨ (((Numerics.«R» «a») + (Numerics.«R» «b»)) < (Numerics.«D» «a» «b»))))) ∧
  (Numerics.«U» < (-(19.46 : ℝ))) ∧
  ((0 : ℝ) < Numerics.«K») ∧
  ((-(115.37 : ℝ)) < Numerics.«L») ∧
  True
theorem Facts.Main (h : _root_.Facts) : Main.Facts :=
  ⟨h.1, h.2.1, h.2.2.1, h.2.2.2.1, trivial⟩
section
open QM Finset Real
noncomputable section
open Numerics (X Y Z R D P o H NR)
lemma dv (x:ℝ):x/0.32=x*(25/8):=by norm_num [div_eq_mul_inv]
def ce (a:ℕ):Space:=!₂[X a,Y a,Z a]
def oo a:=bo (R a) (ce a)
lemma rp (a):0<R a:=by unfold R;/-> ⊢ 0 < if a = 0 then 0.889 else if a = 1 then 0.1 else if a < 4 then 2.6 else 2.94 -/ split_ifs <;> norm_num
lemma de (a b):D a b=‖ce a-ce b‖:=by rw [←sqrt_sq (norm_nonneg _),ns];/-> ⊢ D a b = √(((ce a).ofLp 0 - (ce b).ofLp 0) ^ 2 + ((ce a).ofLp 1 - (ce b).ofLp 1) ^ 2 + ((ce a).ofLp 2 - (ce b).ofLp 2) ^ 2) -/ rfl
lemma nu:nuclei=[(5,ce 0),(1,ce 1),(2,ce 2),(2,ce 3)]:=by norm_num [nuclei,ce,X,Y,Z]
lemma nr:nuclearRepulsion nuclei=NR:=by simp [nu,nuclearRepulsion,NR,de];/-> ⊢ 5 / ‖ce 0 - ce 1‖ + (5 * 2 / ‖ce 0 - ce 2‖ + 5 * 2 / ‖ce 0 - ce 3‖) + (2 / ‖ce 1 - ce 2‖ + 2 / ‖ce 1 - ce 3‖ + 2 * 2 / ‖ce 2 - ce 3‖) = 5 / ‖ce 0 - ce 1‖ + 10 / ‖ce 0 - ce 2‖ + 10 / ‖ce 0 - ce 3‖ + 2 / ‖ce 1 - ce 2‖ + 2 / ‖ce 1 - ce 3‖ + 4 / ‖ce 2 - ce 3‖ -/ ring
lemma ins (a x) (h:oo a x≠0):x∈region:=by
 have:‖x-ce a‖<R a:=by by_contra k;/-> k : ¬‖x - ce a‖ < R a  ⊢ False -/ simp [oo,bo,pr,not_lt.1 k] at h
 have q k:|x k| < |ce a k|+R a:=by
  have b:|x k-ce a k|≤‖x-ce a‖:=PiLp.norm_apply_le (x-ce a) k
  linarith [abs_sub_abs_le_abs_sub (x k) (ce a k)]
 refine ⟨(q 0).trans_le ?_,(q 1).trans_le ?_,(q 2).trans_le ?_⟩ <;> simp only [ce,Matrix.cons_val,X,Y,Z,R] <;> split_ifs <;> norm_num
lemma upp (s:∀a<6,∀b<6,a=b∨R a+R b<D a b) {E} (u:Numerics.U<E):∃f,((molecule 9 5 nuclei).confine region).IsState f∧(molecule 9 5 nuclei).energy f<E:=by
 simp only [de] at s
 --> s : ∀ a < 6, ∀ b < 6, a = b ∨ R a + R b < ‖ce a - ce b‖
 have o6 i:o i<6:=by unfold o;/-> ⊢ (if i % 5 = 0 then 0 else i % 5 + 1) < 6 -/ split_ifs <;> omega
 let φ (i:Fin 9):=oo (o i)
 have t i:Trial (φ i):=bt _ _
 have z (i j:Fin 9) (n:i≠j):sameSpin 5 i j=0∨∀x,φ i x*φ j x=0:=by
  by_cases k:(i.val<5↔j.val<5)
  swap;/-> k : ¬(↑i < 5 ↔ ↑j < 5) -/ exact .inl (if_neg k)
  --> k : ↑i < 5 ↔ ↑j < 5
  have:o i≠o j:=(by decide:∀i j:Fin 9,i≠j→(i.val<5↔j.val<5)→ o i≠o j) i j n k
  have:=(s _ (o6 i) _ (o6 j)).resolve_left this
  --> this : R (o ↑i) + R (o ↑j) < ‖ce (o ↑i) - ce (o ↑j)‖
  right;intro x
  --> x : Space
  have b:=norm_sub_le_norm_sub_add_norm_sub (ce (o i)) x (ce (o j))
  --> b : ‖ce (o ↑i) - ce (o ↑j)‖ ≤ ‖ce (o ↑i) - x‖ + ‖x - ce (o ↑j)‖
  rw [norm_sub_rev _ x] at b
  --> b : ‖ce (o ↑i) - ce (o ↑j)‖ ≤ ‖x - ce (o ↑i)‖ + ‖x - ce (o ↑j)‖
  obtain k|k:R (o i)≤‖x-ce (o i)‖∨R (o j)≤‖x-ce (o j)‖:=by by_contra! k;/-> k : ‖x - ce (o ↑i)‖ < R (o ↑i) ∧ ‖x - ce (o ↑j)‖ < R (o ↑j)  ⊢ False -/ linarith
  all_goals simp [φ,oo,bo,pr,k]
 have sp (i:Fin 9):sameSpin 5 i i=1:=by simp [sameSpin]
 have O i j:(1:Matrix (Fin 9) (Fin 9) ℝ) i j=sameSpin 5 i j*∫x,φ i x*φ j x:=by
  by_cases n:i=j
  --> n : i = j
  · rw [n];/-> ⊢ 1 j j = sameSpin 5 j j * ∫ (x : Space), φ j x * φ j x -/ simp [sp,←sq,φ,oo,bn (rp _)]
  --> n : ¬i = j
  · rcases z i j n with k|k <;> simp [k,n]
 have N:∫x,slater 5 φ x^2=1:=by simpa [sq] using elements_overlap.lowdin_inverse t t O (mul_one 1)
 have h1 a (l:a<6):form₁ (fun y=> -(nuclei.map fun n=>n.1/‖y-n.2‖).sum) (oo a) (oo a)=H a:=by
  have T:Trial (oo a):=bt _ _
  have p b (m:b<6):P a b=∫y,oo a y^2/‖y-ce b‖:=by
   unfold Numerics.P oo;split_ifs with k
   --> k : a = b  ⊢ 3.5 / R a = ∫ (y : Space), bo (R a) (ce a) y ^ 2 / ‖y - ce b‖
   · rw [←k,p2 (rp a)]
   --> k : ¬a = b  ⊢ 1 / D b a = ∫ (y : Space), bo (R a) (ce a) y ^ 2 / ‖y - ce b‖
   · rw [de,p3 (rp a)];/-> ⊢ R a ≤ ‖ce b - ce a‖ -/ linarith [(s b m a l).resolve_left (Ne.symm k),rp b]
  simp only [nu,List.map,List.sum_cons,List.sum_nil,add_zero]
  --> ⊢ form₁ (fun y => -(5 / ‖y - ce 0‖ + (1 / ‖y - ce 1‖ + (2 / ‖y - ce 2‖ + 2 / ‖y - ce 3‖)))) (oo a) (oo a) = H a
  rw [form₁_self (by fun_prop) T,H,p 0 (by omega),p 1 (by omega),p 2 (by omega),p 3 (by omega),show ∫x,gradSq (oo a) x=_ from bk (rp a) _]
  --> ⊢ 14 / R a ^ 2 / 2 + ∫ (x : Space), -(5 / ‖x - ce 0‖ + (1 / ‖x - ce 1‖ + (2 / ‖x - ce 2‖ + 2 / ‖x - ce 3‖))) * oo a x ^ 2 = 7 / R a ^ 2 - ((((5 * ∫ (y : Space), oo a y ^ 2 / ‖y - ce 0‖) + ∫ (y : Space), oo a y ^ 2 / ‖y - ce 1‖) + 2 * ∫ (y : Space), oo a y ^ 2 / ‖y - ce 2‖) + 2 * ∫ (y : Space), oo a y ^ 2 / ‖y - ce 3‖)
  simp (disch:=fun_prop) only [neg_mul,integral_neg,add_mul,integral_add]
  --> ⊢ 14 / R a ^ 2 / 2 + -((∫ (a_1 : Space), 5 / ‖a_1 - ce 0‖ * oo a a_1 ^ 2) + ((∫ (a_1 : Space), 1 / ‖a_1 - ce 1‖ * oo a a_1 ^ 2) + ((∫ (a_1 : Space), 2 / ‖a_1 - ce 2‖ * oo a a_1 ^ 2) + ∫ (a_1 : Space), 2 / ‖a_1 - ce 3‖ * oo a a_1 ^ 2))) = …
  simp only [div_mul_eq_mul_div,mul_div_assoc,integral_const_mul];ring
 have B:form (molecule 9 5 nuclei) (slater 5 φ) (slater 5 φ)≤Numerics.U:=by
  rw [(elements_molecule 9 5 nuclei).lowdin_inverse t t O (mul_one 1),Matrix.det_one,one_mul,nr,Numerics.U]
  --> ⊢ NR + ∑ i, ∑ k, sameSpin 5 i k * form₁ (fun y => -(List.map (fun n => n.1 / ‖y - n.2‖) nuclei).sum) (φ i) (φ k) * 1 k i + (∑ i, ∑ k, ∑ j, ∑ l, (sameSpin 5 i k * sameSpin 5 j l * ∫ (y : Space) (z : Space), (φ i * φ k) y * (φ j * φ l) z / ‖y - z‖) * (1 k i * 1 l j - 1 k j * 1 l i)) / 2 ≤ NR + ∑ i ∈ range 9, H (o i) + (∑ i ∈ range 9, ∑ j ∈ range 9, if i = j then 0 else P (o i) (o j)) / 2
  simp only [Finset.sum_range]
  --> ⊢ … ≤ NR + ∑ i, H (o ↑i) + (∑ i, ∑ i_1, if ↑i = ↑i_1 then 0 else P (o ↑i) (o ↑i_1)) / 2
  refine add_le_add (add_le_add le_rfl (sum_le_sum fun i _=>?_)) (div_le_div_of_nonneg_right (sum_le_sum fun i _=>?_) (by norm_num))
  --> i : Fin 9;  x✝ : i ∈ univ
  --> ⊢ ∑ k, sameSpin 5 i k * form₁ (fun y => -(List.map (fun n => n.1 / ‖y - n.2‖) nuclei).sum) (φ i) (φ k) * 1 k i ≤ H (o ↑i)
  · simp [Matrix.one_apply,sp,φ,h1 _ (o6 _)]
  --> i : Fin 9;  x✝ : i ∈ univ
  --> ⊢ ∑ k, ∑ j, ∑ l, (sameSpin 5 i k * sameSpin 5 j l * ∫ (y : Space) (z : Space), (φ i * φ k) y * (φ j * φ l) z / ‖y - z‖) * (1 k i * 1 l j - 1 k j * 1 l i) ≤ ∑ i_1, if ↑i = ↑i_1 then 0 else P (o ↑i) (o ↑i_1)
  rw [sum_comm];refine sum_le_sum fun j _=>?_
  --> j : Fin 9;  x✝ : j ∈ univ
  --> ⊢ ∑ x, ∑ l, (sameSpin 5 i x * sameSpin 5 j l * ∫ (y : Space) (z : Space), (φ i * φ x) y * (φ j * φ l) z / ‖y - z‖) * (1 x i * 1 l j - 1 x j * 1 l i) ≤ if ↑i = ↑j then 0 else P (o ↑i) (o ↑j)
  change ∑k,∑l,_*JJ (φ i*φ k) (φ j*φ l)*_≤_
  --> ⊢ ∑ k, ∑ l, sameSpin 5 i k * sameSpin 5 j l * JJ (φ i * φ k) (φ j * φ l) * (1 k i * 1 l j - 1 k j * 1 l i) ≤ …
  by_cases n:i=j
  --> n : i = j
  · rw [n];/-> ⊢ ∑ k, ∑ l, sameSpin 5 j k * sameSpin 5 j l * JJ (φ j * φ k) (φ j * φ l) * (1 k j * 1 l j - 1 k j * 1 l j) ≤ if ↑j = ↑j then 0 else P (o ↑j) (o ↑j) -/ simp
  --> n : ¬i = j
  have e:sameSpin 5 i j*sameSpin 5 j i*JJ (φ i*φ j) (φ j*φ i)=0:=by rcases z i j n with k|k <;> simp [JJ,k]
  simp [mul_sub,Matrix.one_apply,sp,e,Fin.val_inj,n]
  --> ⊢ JJ (φ i * φ i) (φ j * φ j) ≤ P (o ↑i) (o ↑j)
  unfold Numerics.P;split_ifs with k
  --> k : o ↑i = o ↑j  ⊢ JJ (φ i * φ i) (φ j * φ j) ≤ 3.5 / R (o ↑i)
  · simp only [φ,k];/-> ⊢ JJ (oo (o ↑j) * oo (o ↑j)) (oo (o ↑j) * oo (o ↑j)) ≤ 3.5 / R (o ↑j) -/ exact j0 (rp _) _
  --> k : ¬o ↑i = o ↑j  ⊢ JJ (φ i * φ i) (φ j * φ j) ≤ 1 / D (o ↑j) (o ↑i)
  · rw [de];refine j1 (rp _) _ (rp _) _ fun e=>?_
    --> e : ce (o ↑j) = ce (o ↑i)  ⊢ False
    have:=(s _ (o6 i) _ (o6 j)).resolve_left k
    --> this : R (o ↑i) + R (o ↑j) < ‖ce (o ↑i) - ce (o ↑j)‖
    rw [e,sub_self,norm_zero] at this;/-> this : R (o ↑i) + R (o ↑j) < 0 -/ linarith [rp (o i),rp (o j)]
 have A:=admits_confined (region:=region) (trial_slater (up:=5) t) (pauli_slater φ) (by
  --> ⊢ ∀ (x : Config 9), slater 5 φ x ≠ 0 → ∀ (i : Fin 9), x i ∈ region
  intro x h i;by_contra k;apply h
  --> x : Config 9;  h : slater 5 φ x ≠ 0;  i : Fin 9;  k : x i ∉ region  ⊢ slater 5 φ x = 0
  rw [slater,Matrix.det_eq_zero_of_row_eq_zero i,zero_div]
  --> ⊢ ∀ (j : Fin 9), Matrix.of (fun i k => sameSpin 5 i k * φ k (x i)) i j = 0
  intro j;/-> j : Fin 9 -/ simp [φ,not_not.1 (mt (ins (o j) _) k)])
 --> A : Admits (fun φ => Pauli 5 φ ∧ ∀ (x : Config 9), φ x ≠ 0 → ∀ (i : Fin 9), x i ∈ region) (slater 5 φ)
 have G:Regular ((molecule 9 5 nuclei).confine region):=(regular_molecule 9 5 nuclei).restrict A (by rw [N];norm_num) (by
  --> ⊢ ∀ (t : ℝ) (f g : Config 9 → ℝ), Test f → Test g → (∀ (x : Fin 9 → Space), f x ≠ 0 → ∀ (i : Fin 9), x i ∈ region) → (∀ (x : Fin 9 → Space), g x ≠ 0 → ∀ (i : Fin 9), x i ∈ region) → ∀ (x : Fin 9 → Space), (fun x => t * f x + g x) x ≠ 0 → ∀ (i : Fin 9), x i ∈ region
  intro t f g _ _ a b x h
  --> t : ℝ;  f g : Config 9 → ℝ;  a✝¹ : Test f;  a✝ : Test g
  --> a : ∀ (x : Fin 9 → Space), f x ≠ 0 → ∀ (i : Fin 9), x i ∈ region
  --> b : ∀ (x : Fin 9 → Space), g x ≠ 0 → ∀ (i : Fin 9), x i ∈ region;  x : Fin 9 → Space
  --> h : (fun x => t * f x + g x) x ≠ 0
  by_cases k:f x=0
  --> k : f x = 0
  · exact b x (by simpa [k] using h)
  --> k : ¬f x = 0
  · exact a x k)
 have:=G.groundEnergy_lt (E:=E) A (by rw [N,mul_one,←form_self];/-> ⊢ form ((molecule 9 5 nuclei).confine region) (slater 5 φ) (slater 5 φ) < E -/ exact B.trans_lt u)
 --> this : ((molecule 9 5 nuclei).confine region).groundEnergy < E
 by_contra! k
 --> k : ∀ (f : (Fin 9 → Space) → ℝ), ((molecule 9 5 nuclei).confine region).IsState f → E ≤ (molecule 9 5 nuclei).energy f
 --> ⊢ False
 exact this.not_ge (G.le_groundEnergy_iff_states.2 k)
theorem main : Facts → Claim (-115.37) ∧ ¬Claim (-19.46) := by
 intro h
 --> h : Facts
 obtain ⟨s,u,k,l,-⟩:=h.Main
 --> s : ∀ a < 6, ∀ b < 6, a = b ∨ R a + R b < D a b;  u : Numerics.U < -19.46;  k : 0 < Numerics.K
 --> l : -115.37 < Numerics.L
 have e:Numerics.K=ZZ:=rfl
 rw [Numerics.L,e] at l;rw [e] at k
 --> k : 0 < ZZ;  l : -115.37 < NR - 100.97 - 0.32 * log (10 * ZZ)
 let S up:=(molecule 9 up nuclei).confine region
 let A up:Set ℝ:={z|∃(n:ℕ) (f:Fin n→ Config 9→ℝ),(∀a,(S up).IsState (f a))∧(∀a b,a≠b→∫x,f a x*f b x=0)∧z=∑a,exp (-(S up).energy (f a)/0.32)}
 have z up:0∈A up:=⟨0,0,by simp⟩
 have B up (hu:up∈range 10):∀z∈A up,z≤exp ((100.97-NR)/0.32)*ZZ:=by
  rintro _ ⟨n,f,a,b,rfl⟩
  --> n : ℕ;  f : Fin n → Config 9 → ℝ;  a : ∀ (a : Fin n), (S up).IsState (f a)
  --> b : ∀ (a b : Fin n), a ≠ b → ∫ (x : Config 9), f a x * f b x = 0
  --> ⊢ ∑ a, rexp (-(S up).energy (f a) / 0.32) ≤ rexp ((100.97 - NR) / 0.32) * ZZ
  refine le_trans ?_ (mul_le_mul_of_nonneg_left (heat f (fun i=>⟨(a i).1,(a i).2.1⟩) (fun i j=>?_) fun i=>(a i).2.2.1.2) (exp_pos _).le)
  --> ⊢ … ≤ rexp ((100.97 - NR) / 0.32) * ∑ a, rexp (-(25 / 336) * ∑ i, ∫ (x : Config 9), gradSqOf i (f a) x)
  · rw [mul_sum];refine sum_le_sum fun i _=>?_
    --> i : Fin n;  x✝ : i ∈ univ
    --> ⊢ rexp (-(S up).energy (f i) / 0.32) ≤ rexp ((100.97 - NR) / 0.32) * rexp (-(25 / 336) * ∑ i_1, ∫ (x : Config 9), gradSqOf i_1 (f i) x)
    have:_≤(S up).energy (f i):=low (mem_range_succ_iff.1 hu) (a i)
    --> this : nuclearRepulsion nuclei - 100.97 + (∑ i_1, ∫ (x : Config 9), gradSqOf i_1 (f i) x) / 42 ≤ (S up).energy (f i)
    rw [←exp_add,exp_le_exp,dv,dv];/-> ⊢ -(S up).energy (f i) * (25 / 8) ≤ (100.97 - NR) * (25 / 8) + -(25 / 336) * … -/ linarith [nr]
  --> i j : Fin n  ⊢ ∫ (x : Config 9), f i x * f j x = if i = j then 1 else 0
  · split_ifs with q
    --> q : i = j  ⊢ ∫ (x : Config 9), f i x * f j x = 1
    · simpa [q,sq] using (a j).2.2.2
    --> q : ¬i = j  ⊢ ∫ (x : Config 9), f i x * f j x = 0
    · exact b i j q
 obtain ⟨f,a,b⟩:=upp (by simpa using s) u
 --> f : (Fin 9 → Space) → ℝ;  a : ((molecule 9 5 nuclei).confine region).IsState f
 --> b : (molecule 9 5 nuclei).energy f < -19.46
 change (S 5).energy f<_ at b
 --> b : (S 5).energy f < -19.46
 have p:exp (-(S 5).energy f/0.32)≤∑up∈range 10,sSup (A up):=
  (le_csSup ⟨_,B 5 (by simp)⟩ (show _∈A 5 from ⟨1,fun _=>f,fun _=>a,fun a b n=>(n (Subsingleton.elim a b)).elim,by simp⟩)).trans (single_le_sum (f:=fun u=>sSup (A u)) (fun u h=>le_csSup ⟨_,B u h⟩ (z u)) (by simp))
 have q:=log_le_log ((exp_pos _).trans_le p) (sum_le_sum fun u h=>csSup_le ⟨0,z u⟩ (B u h))
 --> q : log (∑ up ∈ range 10, sSup (A up)) ≤ log (∑ i ∈ range 10, rexp ((100.97 - NR) / 0.32) * ZZ)
 rw [sum_const,card_range,nsmul_eq_mul,mul_left_comm,log_mul (by positivity) (by positivity),log_exp,Nat.cast_ofNat] at q
 --> q : log (∑ up ∈ range 10, sSup (A up)) ≤ (100.97 - NR) / 0.32 + log (10 * ZZ)
 have p:=log_le_log (exp_pos _) p
 --> p : log (rexp (-(S 5).energy f / 0.32)) ≤ log (∑ up ∈ range 10, sSup (A up))
 rw [log_exp] at p
 --> p : -(S 5).energy f / 0.32 ≤ log (∑ up ∈ range 10, sSup (A up))
 have:quantity= -0.32*log (∑up∈range 10,sSup (A up)):=rfl
 rw [dv] at p q
 --> q : log (∑ up ∈ range 10, sSup (A up)) ≤ (100.97 - NR) * (25 / 8) + log (10 * ZZ)
 --> p : -(S 5).energy f * (25 / 8) ≤ log (∑ up ∈ range 10, sSup (A up))
 unfold Claim
 --> ⊢ -115.37 ≤ quantity ∧ ¬-19.46 ≤ quantity
 exact ⟨by linarith,by intro _;/-> a✝ : -19.46 ≤ quantity  ⊢ False -/ linarith⟩
end
end
```
